# Pd³⁹⁺: beta decay: bounds proved in Lean

## Problem

I want rigorous lower and upper bounds on the probability that a sudden change of nuclear charge, as in beta decay, leaves the electrons unexcited in the palladium ion Pd³⁹⁺. The charge of the nucleus goes from 46 to 47, and nothing else changes. The probability is the squared overlap of the lowest states of total spin 3/2 before and after. The Hamiltonian is the nonrelativistic Coulomb one, with a fixed point nucleus.

## Result

The exact value is between 0.0 and 0.9999897.

## The claim in Lean 4

```lean
import Mathlib

open MeasureTheory

abbrev Space := EuclideanSpace ℝ (Fin 3)

/-- `N` quantum particles: their masses, their potential energy, and a condition on their wave function. -/
structure Particles (N : ℕ) where
  mass : Fin N → ℝ
  potential : (Fin N → Space) → ℝ
  Allowed : ((Fin N → Space) → ℝ) → Prop

def Particles.IsState {N : ℕ} (S : Particles N) (ψ : (Fin N → Space) → ℝ) : Prop :=
  ContDiff ℝ (⊤ : ℕ∞) ψ ∧ HasCompactSupport ψ ∧ S.Allowed ψ ∧ ∫ x, ψ x ^ 2 = 1

noncomputable def kinetic {N : ℕ} (mass : Fin N → ℝ) (ψ : (Fin N → Space) → ℝ)
    (x : Fin N → Space) : ℝ :=
  ∑ i, ∑ k, fderiv ℝ ψ x (Pi.single i (EuclideanSpace.single k 1)) ^ 2 / (2 * mass i)

noncomputable def Particles.energy {N : ℕ} (S : Particles N) (ψ : (Fin N → Space) → ℝ) : ℝ :=
  ∫ x, (kinetic S.mass ψ x + S.potential x * ψ x ^ 2)

noncomputable def Particles.groundEnergy {N : ℕ} (S : Particles N) : ℝ :=
  sInf (S.energy '' {ψ | S.IsState ψ})

/-- The Pauli principle for electrons, of which the first `up` have spin up and the rest spin down. -/
def Pauli {N : ℕ} (up : ℕ) (ψ : (Fin N → Space) → ℝ) : Prop :=
  ∀ i j : Fin N, i ≠ j → (i.val < up ↔ j.val < up) → ∀ x, ψ (x ∘ Equiv.swap i j) = -ψ x

/-- The Coulomb energy of electrons at `x`, among nuclei given as (charge, position). -/
noncomputable def coulomb {N : ℕ} (nuclei : List (ℝ × Space)) (x : Fin N → Space) : ℝ :=
  ∑ i, ((∑ j ∈ Finset.Iio i, 1 / ‖x i - x j‖) - (nuclei.map fun n => n.1 / ‖x i - n.2‖).sum)

/-- The Coulomb repulsion of the nuclei, with each pair counted once. -/
noncomputable def nuclearRepulsion : List (ℝ × Space) → ℝ
  | [] => 0
  | n :: rest => (rest.map fun m => n.1 * m.1 / ‖n.2 - m.2‖).sum + nuclearRepulsion rest

/-- `N` electrons, `up` of them with spin up, among fixed nuclei. -/
noncomputable def molecule (N up : ℕ) (nuclei : List (ℝ × Space)) : Particles N where
  mass _ := 1
  potential x := coulomb nuclei x + nuclearRepulsion nuclei
  Allowed := Pauli up

/-- The same particles, with a further condition on their wave function. -/
def Particles.restrict {N : ℕ} (S : Particles N) (P : ((Fin N → Space) → ℝ) → Prop) : Particles N :=
  { S with Allowed := fun ψ => S.Allowed ψ ∧ P ψ }

/-- The same particles, with `V` added to their potential energy. -/
def Particles.perturb {N : ℕ} (S : Particles N) (V : (Fin N → Space) → ℝ) : Particles N :=
  { S with potential := fun x => S.potential x + V x }

/-- The energy levels, by the min-max principle. They are counted from 0, with multiplicity. -/
noncomputable def Particles.level {N : ℕ} (S : Particles N) (k : ℕ) : ℝ :=
  sInf {E | ∃ ψ : Fin (k + 1) → (Fin N → Space) → ℝ, ∀ c : Fin (k + 1) → ℝ, ∑ a, c a ^ 2 = 1 →
    S.IsState (∑ a, c a • ψ a) ∧ S.energy (∑ a, c a • ψ a) ≤ E}

noncomputable def mean {N : ℕ} (f ψ : (Fin N → Space) → ℝ) : ℝ :=
  ∫ x, f x * ψ x ^ 2

/-- The value of `A` in the ground state, or its least value if there are several: the lower limit of
`A ψ` as the energy of `ψ` tends to the lowest. -/
noncomputable def Particles.groundValue {N : ℕ} (S : Particles N) (A : ((Fin N → Space) → ℝ) → ℝ) : ℝ :=
  sSup {a | ∃ ε > 0, ∀ ψ, S.IsState ψ → S.energy ψ ≤ S.groundEnergy + ε → a ≤ A ψ}

/-- Fock's condition that the spin can't be raised. With `Pauli up`, it makes the total spin exactly `up - N / 2`. -/
def PureSpin {N : ℕ} (up : ℕ) (ψ : (Fin N → Space) → ℝ) : Prop :=
  ∀ j : Fin N, up ≤ j.val → ∀ x, ψ x = ∑ i : Fin N with i.val < up, ψ (x ∘ Equiv.swap i j)

/-- The value of `A` between the lowest states of `S` and `T`: the lower limit of `A ψ φ` as the
energies of `ψ` and `φ` tend to the lowest. -/
noncomputable def transitionValue {N M : ℕ} (S : Particles N) (T : Particles M)
    (A : ((Fin N → Space) → ℝ) → ((Fin M → Space) → ℝ) → ℝ) : ℝ :=
  sSup {a | ∃ ε > 0, ∀ ψ φ, S.IsState ψ → T.IsState φ →
    S.energy ψ ≤ S.groundEnergy + ε → T.energy φ ≤ T.groundEnergy + ε → a ≤ A ψ φ}

noncomputable def nuclei : List (ℝ × Space) :=
  [(46, !₂[0, 0, 0])]

noncomputable def decayed : List (ℝ × Space) :=
  [(47, !₂[0, 0, 0])]

noncomputable def before : Particles 7 :=
  (molecule 7 5 nuclei).restrict fun ψ =>
    PureSpin 5 ψ

noncomputable def after : Particles 7 :=
  (molecule 7 5 decayed).restrict fun ψ =>
    PureSpin 5 ψ

noncomputable def quantity : ℝ :=
  transitionValue before after fun ψ φ =>
    (∫ x, φ x * ψ x) ^ 2

def Claim (bound : ℝ) : Prop :=
  bound ≤ quantity
```

## Numerical facts

These assertions were checked in ball arithmetic. The proof assumes them, as the proposition `Facts` about exact real numbers, with their definitions in the namespace `Numerics`. A body of `...` stands for an array in the certificate.

```python
# Left out here: 62 repetitive lines, which define qm_gauss_derivative, qm_gauss_coefficient, qm_boys_down, qm_hermite_coulomb, qm_expansion, qm_product, qm_overlap, qm_slopes, qm_triple.

def ex(i: Nat) -> Real:
    return real(590) if i == 0 else real(26) if i == 4 else real(85)
def an(i: Nat, k: Nat) -> Nat:
    return 1 if i == k+1 or (i == 4 and k < 2) else 0
def ov(i: Nat, j: Nat) -> Real:
    return prod(qm_overlap(ex(i),0,an(i,k),ex(j),0,an(j,k)) for k in range(3))
def nn(i: Nat) -> Real:
    return 1/sqrt(ov(i,i))
assert all(0 < ov(i,i) for i in range(5))
assert all(i == j or ov(i,j) == 0 for i in range(5) for j in range(5))
def pr(i: Nat, j: Nat, k: Nat, t: Nat) -> Real:
    return qm_product(ex(i),0,an(i,k),ex(j),0,an(j,k),t)
def hh(i: Nat) -> Real:
    return nn(i)*(nn(i)*(sum(prod(qm_slopes(ex(i),0,an(i,m),ex(i),0,an(i,m)) if m == k else qm_overlap(ex(i),0,an(i,m),ex(i),0,an(i,m)) for m in range(3))/2 for k in range(3)) + (-46)*(2*pi/(ex(i)+ex(i))*sum(pr(i,i,0,t)*(sum(pr(i,i,1,u)*(sum(pr(i,i,2,v)*(qm_hermite_coulomb(ex(i)+ex(i),t,u,v,0,0,0)) for v in range(an(i,2)+an(i,2)+1))) for u in range(an(i,1)+an(i,1)+1))) for t in range(an(i,0)+an(i,0)+1)))))
def gg(i: Nat, j: Nat, k: Nat, l: Nat) -> Real:
    p = ex(i)+ex(j)
    q = ex(k)+ex(l)
    return nn(i)*nn(j)*nn(k)*nn(l)*(2*pi**2*sqrt(pi/(p+q))/(p*q)*sum(pr(i,j,0,t)*(sum(pr(i,j,1,u)*(sum(pr(i,j,2,v)*(sum(pr(k,l,0,a)*(sum(pr(k,l,1,b)*(sum(pr(k,l,2,c)*((-1)**(a+b+c)*qm_hermite_coulomb(p*q/(p+q),t+a,u+b,v+c,0,0,0)) for c in range(an(k,2)+an(l,2)+1))) for b in range(an(k,1)+an(l,1)+1))) for a in range(an(k,0)+an(l,0)+1))) for v in range(an(i,2)+an(j,2)+1))) for u in range(an(i,1)+an(j,1)+1))) for t in range(an(i,0)+an(j,0)+1)))
assert show(sum(hh(i) for i in range(5))+sum(hh(i) for i in range(2))+(sum(sum(gg(i,i,j,j)-gg(i,j,j,i) for j in range(5)) for i in range(5))+sum(sum(gg(i,i,j,j)-gg(i,j,j,i) for j in range(2)) for i in range(2))+sum(sum(gg(i,i,j,j) for j in range(2)) for i in range(5))+sum(sum(gg(i,i,j,j) for j in range(5)) for i in range(2)))/2) < -2650
```

The calls to `show` printed:

```text
[-2685.295151581610255699548 +/- 4.45e-22]
```

## Proof

Comments that start with `-->` or `/->` are Lean's own output: what is new in the first goal and its hypotheses before the next tactic, apart from very long entries. In them, … is a subterm that hasn't changed since that goal or hypothesis was last shown.

```lean
-- Left out here: 1041 repetitive declarations (Config, unit, unitOf, …, Facts).
section
open QM Numerics
noncomputable def ob (i : ℕ) (x : Space) : ℝ := nn i * gto (ex i) 0 (fun k => an i k) x
lemma ep (i) : 0 < ex i := by unfold ex; /-> ⊢ 0 < if i = 0 then 590 else if i = 4 then 26 else 85 -/ split_ifs <;> norm_num
lemma epp (i j) : 0 < ex i+ex j := add_pos (ep i) (ep j)
lemma tg (i l) : Trial (gto (ex i) 0 l) := by have := ep i; /-> this : 0 < ex i -/ fun_prop (disch := assumption)
lemma pc (a b) : productCentre a 0 b 0 = 0 := by ext k; simp [productCentre]
lemma oo (i j) : ∫ x, ob i x*ob j x = nn i*nn j*ov i j := by
  simp only [ob, mul_mul_mul_comm (nn i) _ (nn j)]
  --> ⊢ ∫ (x : Space), nn i * nn j * (gto (ex i) 0 (fun k => an i ↑k) x * gto (ex j) 0 (fun k => an j ↑k) x) = nn i * nn j * ov i j
  rw [integral_const_mul, gto_overlap (epp i j)]
  --> ⊢ nn i * nn j * ∏ k, qm_overlap (ex i) (WithLp.ofLp 0 k) (an i ↑k) (ex j) (WithLp.ofLp 0 k) (an j ↑k) = nn i * nn j * ov i j
  simp [ov, Finset.prod_range]
lemma oh (i) : form₁ (fun y => -(nuclei.map fun n => n.1 / ‖y - n.2‖).sum) (ob i) (ob i) = hh i := by
  have z : (!₂[0,0,0] : Space)=0 := by ext k; /-> k : Fin 3  ⊢ !₂[0, 0, 0].ofLp k = WithLp.ofLp 0 k -/ fin_cases k <;> rfl
  have e : (fun y => -(nuclei.map fun n => n.1 / ‖y - n.2‖).sum) = fun y : Space => -46*(1/‖y-0‖) := by
    ext y; /-> y : Space  ⊢ -(List.map (fun n => n.1 / ‖y - n.2‖) nuclei).sum = -46 * (1 / ‖y - 0‖) -/ simp [nuclei,z,div_eq_mul_inv]
  unfold ob
  --> ⊢ (form₁ … (fun x => nn i * gto (ex i) 0 (fun k => an i ↑k) x) fun x => nn i * gto (ex i) 0 (fun k => an i ↑k) x) = hh i
  rw [e, form₁_const_mul, form₁_comm, form₁_const_mul, form₁_eq (by fun_prop) (tg _ _) (tg _ _)]
  --> ⊢ nn i * (nn i * (∑ k, (∫ (x : Space), pd (unit k) (gto (ex i) 0 fun k => an i ↑k) x * pd (unit k) (gto (ex i) 0 fun k => an i ↑k) x) / 2 + ∫ (x : Space), -46 * (1 / ‖x - 0‖) * (gto (ex i) 0 (fun k => an i ↑k) x * gto (ex i) 0 (fun k => an i ↑k) x))) = hh i
  simp only [mul_assoc (-46:ℝ), integral_const_mul, gto_coulomb (epp i i), gto_slopes (epp i i)]
  simp only [pc, sub_zero, hermiteCoulomb_eq, hh, Finset.prod_range, Finset.sum_range (n:=3), Fin.val_inj]
  rfl
lemma og (i j k l) : ∫ y, ∫ z, (ob i*ob j) y*(ob k*ob l) z/‖y-z‖ = gg i j k l := by
  have e (a b c d r : ℝ) : nn i*a*(nn j*b)*(nn k*c*(nn l*d))/r = nn i*nn j*nn k*nn l*(a*b*(c*d)/r) := by ring
  simp only [Pi.mul_apply, ob, e, integral_const_mul, gto_repulsion (epp i j) (epp k l), pc, sub_zero, hermiteCoulomb_eq]
  rfl
lemma blk (u : Fin 7 → ℕ → ℝ) : (Matrix.of fun i k : Fin 7 => sameSpin 5 i k * if k.val<5 then u i k else u i (k.val-5)).det =
    (Matrix.of fun i k : Fin 5 => u (Fin.castAdd 2 i) k).det * (u 5 0*u 6 1-u 5 1*u 6 0) := by
  rw [← Matrix.det_fin_two_of, ← Matrix.det_fromBlocks_zero₂₁ _ 0, ← Matrix.det_submatrix_equiv_self (finSumFinEquiv (m:=5) (n:=2))]
  --> ⊢ (….submatrix ⇑finSumFinEquiv ⇑finSumFinEquiv).det = (Matrix.fromBlocks … 0 0 !![u 5 0, u 5 1; u 6 0, u 6 1]).det
  congr 1
  --> ⊢ … ⇑finSumFinEquiv ⇑finSumFinEquiv = Matrix.fromBlocks … 0 0 !![u 5 0, u 5 1; u 6 0, u 6 1]
  ext (i|i) (k|k) <;> fin_cases i <;> fin_cases k <;> simp [sameSpin, finSumFinEquiv]
def d5 (a b c d e : ℕ → ℝ) := (Matrix.of fun i k : Fin 5 => ![a,b,c,d,e] i k).det
set_option maxRecDepth 9999
set_option maxHeartbeats 4000000
lemma d5e (a b c d e) : d5 a b c d e = 0 + a 0*b 1*c 2*d 3*e 4 - a 0*b 1*c 2*d 4*e 3 - a 0*b 1*c 3*d 2*e 4 + a 0*b 1*c 3*d 4*e 2 + a 0*b 1*c 4*d 2*e 3 - a 0*b 1*c 4*d 3*e 2 - a 0*b 2*c 1*d 3*e 4 + a 0*b 2*c 1*d 4*e 3 + a 0*b 2*c 3*d 1*e 4 - a 0*b 2*c 3*d 4*e 1 - a 0*b 2*c 4*d 1*e 3 + a 0*b 2*c 4*d 3*e 1 + a 0*b 3*c 1*d 2*e 4 - a 0*b 3*c 1*d 4*e 2 - a 0*b 3*c 2*d 1*e 4 + a 0*b 3*c 2*d 4*e 1 + a 0*b 3*c 4*d 1*e 2 - a 0*b 3*c 4*d 2*e 1 - a 0*b 4*c 1*d 2*e 3 + a 0*b 4*c 1*d 3*e 2 + a 0*b 4*c 2*d 1*e 3 - a 0*b 4*c 2*d 3*e 1 - a 0*b 4*c 3*d 1*e 2 + a 0*b 4*c 3*d 2*e 1 - a 1*b 0*c 2*d 3*e 4 + a 1*b 0*c 2*d 4*e 3 + a 1*b 0*c 3*d 2*e 4 - a 1*b 0*c 3*d 4*e 2 - a 1*b 0*c 4*d 2*e 3 + a 1*b 0*c 4*d 3*e 2 + a 1*b 2*c 0*d 3*e 4 - a 1*b 2*c 0*d 4*e 3 - a 1*b 2*c 3*d 0*e 4 + a 1*b 2*c 3*d 4*e 0 + a 1*b 2*c 4*d 0*e 3 - a 1*b 2*c 4*d 3*e 0 - a 1*b 3*c 0*d 2*e 4 + a 1*b 3*c 0*d 4*e 2 + a 1*b 3*c 2*d 0*e 4 - a 1*b 3*c 2*d 4*e 0 - a 1*b 3*c 4*d 0*e 2 + a 1*b 3*c 4*d 2*e 0 + a 1*b 4*c 0*d 2*e 3 - a 1*b 4*c 0*d 3*e 2 - a 1*b 4*c 2*d 0*e 3 + a 1*b 4*c 2*d 3*e 0 + a 1*b 4*c 3*d 0*e 2 - a 1*b 4*c 3*d 2*e 0 + a 2*b 0*c 1*d 3*e 4 - a 2*b 0*c 1*d 4*e 3 - a 2*b 0*c 3*d 1*e 4 + a 2*b 0*c 3*d 4*e 1 + a 2*b 0*c 4*d 1*e 3 - a 2*b 0*c 4*d 3*e 1 - a 2*b 1*c 0*d 3*e 4 + a 2*b 1*c 0*d 4*e 3 + a 2*b 1*c 3*d 0*e 4 - a 2*b 1*c 3*d 4*e 0 - a 2*b 1*c 4*d 0*e 3 + a 2*b 1*c 4*d 3*e 0 + a 2*b 3*c 0*d 1*e 4 - a 2*b 3*c 0*d 4*e 1 - a 2*b 3*c 1*d 0*e 4 + a 2*b 3*c 1*d 4*e 0 + a 2*b 3*c 4*d 0*e 1 - a 2*b 3*c 4*d 1*e 0 - a 2*b 4*c 0*d 1*e 3 + a 2*b 4*c 0*d 3*e 1 + a 2*b 4*c 1*d 0*e 3 - a 2*b 4*c 1*d 3*e 0 - a 2*b 4*c 3*d 0*e 1 + a 2*b 4*c 3*d 1*e 0 - a 3*b 0*c 1*d 2*e 4 + a 3*b 0*c 1*d 4*e 2 + a 3*b 0*c 2*d 1*e 4 - a 3*b 0*c 2*d 4*e 1 - a 3*b 0*c 4*d 1*e 2 + a 3*b 0*c 4*d 2*e 1 + a 3*b 1*c 0*d 2*e 4 - a 3*b 1*c 0*d 4*e 2 - a 3*b 1*c 2*d 0*e 4 + a 3*b 1*c 2*d 4*e 0 + a 3*b 1*c 4*d 0*e 2 - a 3*b 1*c 4*d 2*e 0 - a 3*b 2*c 0*d 1*e 4 + a 3*b 2*c 0*d 4*e 1 + a 3*b 2*c 1*d 0*e 4 - a 3*b 2*c 1*d 4*e 0 - a 3*b 2*c 4*d 0*e 1 + a 3*b 2*c 4*d 1*e 0 + a 3*b 4*c 0*d 1*e 2 - a 3*b 4*c 0*d 2*e 1 - a 3*b 4*c 1*d 0*e 2 + a 3*b 4*c 1*d 2*e 0 + a 3*b 4*c 2*d 0*e 1 - a 3*b 4*c 2*d 1*e 0 + a 4*b 0*c 1*d 2*e 3 - a 4*b 0*c 1*d 3*e 2 - a 4*b 0*c 2*d 1*e 3 + a 4*b 0*c 2*d 3*e 1 + a 4*b 0*c 3*d 1*e 2 - a 4*b 0*c 3*d 2*e 1 - a 4*b 1*c 0*d 2*e 3 + a 4*b 1*c 0*d 3*e 2 + a 4*b 1*c 2*d 0*e 3 - a 4*b 1*c 2*d 3*e 0 - a 4*b 1*c 3*d 0*e 2 + a 4*b 1*c 3*d 2*e 0 + a 4*b 2*c 0*d 1*e 3 - a 4*b 2*c 0*d 3*e 1 - a 4*b 2*c 1*d 0*e 3 + a 4*b 2*c 1*d 3*e 0 + a 4*b 2*c 3*d 0*e 1 - a 4*b 2*c 3*d 1*e 0 - a 4*b 3*c 0*d 1*e 2 + a 4*b 3*c 0*d 2*e 1 + a 4*b 3*c 1*d 0*e 2 - a 4*b 3*c 1*d 2*e 0 - a 4*b 3*c 2*d 0*e 1 + a 4*b 3*c 2*d 1*e 0 := by
  simp [d5, Matrix.det_succ_row_zero, Fin.sum_univ_succ, Fin.succAbove]
  ring
lemma spn (o : ℕ → Orbital) : PureSpin 5 (occupy 7 5 o o) := …  -- left out, as it's proved elsewhere
lemma tri (h : Tr.Facts) : ∃ f, Trial f ∧ before.Allowed f ∧ ∫ x, f x^2=1 ∧ before.energy f < -2650 := by
  obtain ⟨a,b,c⟩ := h
  --> a : ∀ i < 5, 0 < ov i i;  b : ∀ i < 5, ∀ j < 5, i = j ∨ ov i j = 0
  --> c : ∑ i ∈ Finset.range 5, hh i + ∑ i ∈ Finset.range 2, hh i + (∑ i ∈ Finset.range 5, ∑ j ∈ Finset.range 5, (gg i i j j - gg i j j i) + ∑ i ∈ Finset.range 2, ∑ j ∈ Finset.range 2, (gg i i j j - gg i j j i) + ∑ i ∈ Finset.range 5, ∑ j ∈ Finset.range 2, gg i i j j + ∑ i ∈ Finset.range 2, ∑ j ∈ Finset.range 5, gg i i j j) / 2 < -2650 ∧ True
  have O (n) (hn : n≤5) : Orbitals n ob := by
    refine ⟨fun i _ => ?_, fun i hi j hj => ?_⟩
    --> i : ℕ;  x✝ : i < n  ⊢ Trial (ob i)
    · have := ep i; unfold ob; /-> this : 0 < ex i  ⊢ Trial fun x => nn i * gto (ex i) 0 (fun k => an i ↑k) x -/ fun_prop (disch := assumption)
    --> i : ℕ;  hi : i < n;  j : ℕ;  hj : j < n  ⊢ ∫ (y : Space), ob i y * ob j y = if i = j then 1 else 0
    rw [oo]
    --> ⊢ nn i * nn j * ov i j = if i = j then 1 else 0
    split_ifs with e
    --> e : i = j  ⊢ nn i * nn j * ov i j = 1
    · subst e
      --> hj : i < n  ⊢ nn i * nn i * ov i i = 1
      have p : 0 < ov i i := a i (by omega)
      simp only [nn]; rw [div_mul_div_comm, Real.mul_self_sqrt p.le]; /-> ⊢ 1 * 1 / ov i i * ov i i = 1 -/ field_simp
    --> e : ¬i = j  ⊢ nn i * nn j * ov i j = 0
    · rw [(b i (by omega) j (by omega)).resolve_left e]; /-> ⊢ nn i * nn j * 0 = 0 -/ simp
  have A := O 5 le_rfl
  --> A : Orbitals 5 ob
  have B := O 2 (by omega)
  --> B : Orbitals 2 ob
  obtain ⟨p,q,r⟩ := occupy_spec (N:=7) A B rfl
  --> p : Trial (occupy 7 5 ob ob);  q : Pauli 5 (occupy 7 5 ob ob)
  --> r : ∫ (x : Config 7), occupy 7 5 ob ob x ^ 2 = 1
  refine ⟨_,p,⟨q,spn _⟩,r,?_⟩
  --> ⊢ before.energy (occupy 7 5 ob ob) < -2650
  have e := (elements_molecule 7 5 nuclei).single A B rfl
  have z : nuclearRepulsion nuclei=0 := by simp [nuclei,nuclearRepulsion]
  simp only [oh,og,z,zero_add,form_self] at e
  --> e : (molecule 7 5 nuclei).energy (occupy 7 5 ob ob) = ∑ x ∈ Finset.range 5, hh x + ∑ x ∈ Finset.range 2, hh x + (∑ x ∈ Finset.range 5, ∑ x_1 ∈ Finset.range 5, (gg x x x_1 x_1 - gg x x_1 x_1 x) + ∑ x ∈ Finset.range 2, ∑ x_1 ∈ Finset.range 2, (gg x x x_1 x_1 - gg x x_1 x_1 x) + ∑ x ∈ Finset.range 5, ∑ x_1 ∈ Finset.range 2, gg x x x_1 x_1 + ∑ x ∈ Finset.range 2, ∑ x_1 ∈ Finset.range 5, gg x x x_1 x_1) / 2
  exact e.trans_lt c.1
end

-- Module Main
theorem Facts.Tr (h : _root_.Facts) : Tr.Facts :=
  ⟨h.1, h.2.1, h.2.2.1, trivial⟩
section
open QM
noncomputable section
def At (Z : ℝ) := (molecule 7 5 [(Z,!₂[0,0,0])]).restrict (PureSpin 5)
def KK (f : Config 7 → ℝ) := ∑ i, ∫ x, gradSqOf i f x
def WW (f : Config 7 → ℝ) := ∑ i, ∫ x, 1/‖x i-0‖*f x^2
def UU (Z) (f : Config 7 → ℝ) := ∫ x, (At Z).potential x*f x^2
@[fun_prop] lemma wt (Z) : Weight (At Z).potential := Weight.molecule 5 _
lemma pot (Z x) : (At Z).potential x = (∑ i, ∑ j ∈ Finset.Iio i, 1/‖x i-x j‖)-Z*∑ i, 1/‖x i-0‖ := by
  have z : (!₂[0,0,0] : Space)=0 := by ext k; fin_cases k <;> rfl
  simp [At,Particles.restrict,molecule,coulomb,nuclearRepulsion,z,Finset.mul_sum,div_eq_mul_inv]
lemma en (Z) {f} (h : Test f) : (At Z).energy f = KK f/2+UU Z f := by
  rw [QM.energy_eq (wt Z) h.trial, KK, Finset.sum_div]
  --> ⊢ ∑ i, (∫ (x : Config 7), gradSqOf i f x) / (2 * (At Z).mass i) + ∫ (x : Fin 7 → Space), (At Z).potential x * f x ^ 2 = ∑ i, (∫ (x : Config 7), gradSqOf i f x) / 2 + UU Z f
  simp only [show ∀ i, (At Z).mass i=1 from fun _ => rfl, mul_one, UU]
lemma ud {f} (h : Test f) : UU 46 f = UU 47 f+WW f := by
  unfold UU WW
  --> ⊢ ∫ (x : Fin 7 → Space), (At 46).potential x * f x ^ 2 = (∫ (x : Fin 7 → Space), (At 47).potential x * f x ^ 2) + ∑ i, ∫ (x : Config 7), 1 / ‖x i - 0‖ * f x ^ 2
  rw [← integral_finsetSum _ (by intros; fun_prop), ← integral_add (by fun_prop) (by fun_prop)]
  --> ⊢ … = ∫ (a : Fin 7 → Space), (At 47).potential a * f a ^ 2 + ∑ i, 1 / ‖a i - 0‖ * f a ^ 2
  congr 1; ext x; rw [pot,pot,← Finset.sum_mul]; /-> x : Fin 7 → Space  ⊢ (∑ i, ∑ j < i, 1 / ‖x i - x j‖ - 46 * ∑ i, 1 / ‖x i - 0‖) * f x ^ 2 = (∑ i, ∑ j < i, 1 / ‖x i - x j‖ - 47 * ∑ i, 1 / ‖x i - 0‖) * f x ^ 2 + (∑ i, 1 / ‖x i - 0‖) * f x ^ 2 -/ ring
lemma dil {Z f} (R : Regular (At Z)) (h : (At Z).IsState f) (t : ℝ) (ht : 0<t) :
    (At Z).groundEnergy ≤ t^2*KK f/2+t*UU Z f := by
  have S := similarity (N:=7) (LinearIsometryEquiv.refl ℝ Space) 0 ht
  simp only [LinearIsometryEquiv.coe_refl,id,add_zero] at S
  --> S : ∀ (ψ : Config 7 → ℝ), (∫ (x : Config 7), ψ fun i => t • x i) = (∫ (x : Config 7), ψ x) / t ^ (7 * 3) ∧ (Test ψ → Test fun x => ψ fun i => t • x i) ∧ ∀ (j : Fin 7) (x : Config 7), gradSqOf j (fun x => ψ fun i => t • x i) x = t ^ 2 * gradSqOf j ψ fun i => t • x i
  have T := (S f).2.1 ⟨h.1,h.2.1⟩
  --> T : Test fun x => f fun i => t • x i
  have e := R.le_groundEnergy_iff.1 le_rfl _ T ⟨fun i j a b x => h.2.2.1.1 i j a b (fun i => t • x i), fun j a x => h.2.2.1.2 j a (fun i => t • x i)⟩
  --> e : (At Z).groundEnergy * ∫ (x : Fin 7 → Space), (f fun i => t • x i) ^ 2 ≤ (At Z).energy fun x => f fun i => t • x i
  have p (x : Config 7) : (At Z).potential x = t*(At Z).potential (fun i => t • x i) := by
    simp only [pot,sub_zero,← smul_sub,norm_smul,Real.norm_of_nonneg ht.le,one_div,mul_inv,← Finset.mul_sum]
    --> ⊢ ∑ x_1, ∑ x_2 < x_1, ‖x x_1 - x x_2‖⁻¹ - Z * ∑ x_1, ‖x x_1‖⁻¹ = t * (t⁻¹ * ∑ i, ∑ i_1 < i, ‖x i - x i_1‖⁻¹ - Z * (t⁻¹ * ∑ i, ‖x i‖⁻¹))
    field_simp
  have u : UU Z (fun x => f fun i => t • x i) = t*(UU Z f/t^(7*3)) := by
    unfold UU
    --> ⊢ ∫ (x : Fin 7 → Space), (At Z).potential x * (fun x => f fun i => t • x i) x ^ 2 = t * ((∫ (x : Fin 7 → Space), (At Z).potential x * f x ^ 2) / t ^ (7 * 3))
    rw [← (S _).1, ← integral_const_mul]
    --> ⊢ … = ∫ (a : Config 7), t * (((At Z).potential fun i => t • a i) * (f fun i => t • a i) ^ 2)
    congr 1; ext x; rw [p x]; /-> x : Fin 7 → Space  ⊢ (t * (At Z).potential fun i => t • x i) * (fun x => f fun i => t • x i) x ^ 2 = t * (((At Z).potential fun i => t • x i) * (f fun i => t • x i) ^ 2) -/ ring
  have k : KK (fun x => f fun i => t • x i) = t^2*(KK f/t^(7*3)) := by
    simp only [KK,(S f).2.2,integral_const_mul,fun i => (S (gradSqOf i f)).1,← Finset.mul_sum,← Finset.sum_div]
  rw [en Z T,u,k,(S fun x => f x^2).1,h.2.2.2] at e
  --> e : (At Z).groundEnergy * (1 / t ^ (7 * 3)) ≤ t ^ 2 * (KK f / t ^ (7 * 3)) / 2 + t * (UU Z f / t ^ (7 * 3))
  apply le_of_mul_le_mul_right (a := 1/t^(7*3)) _ (by positivity)
  --> ⊢ (At Z).groundEnergy * (1 / t ^ (7 * 3)) ≤ (t ^ 2 * KK f / 2 + t * UU Z f) * (1 / t ^ (7 * 3))
  exact e.trans_eq (by ring)
lemma wd {f g} (hf : Test f) (hg : Test g) (a : ∫ x, f x^2=1) (b : ∫ x, g x^2=1) (s : ℝ) (hs : s=1 ∨ s= -1) :
    WW g+245000*s*(∫ x, g x*f x) ≤ WW f+(KK f+KK g)/8750+245000 := by
  have e (i : Fin 7) : ∫ x : Config 7, (1/‖x i-0‖*g x^2+35000*s*(g x*f x)) ≤ ∫ x : Config 7, (1/‖x i-0‖*f x^2+(1/35000)*(1/‖x i-0‖^2*f x^2)+(1/35000)*(1/‖x i-0‖^2*g x^2)+17500*f x^2+17500*g x^2) := by
    refine integral_mono (by fun_prop) (by fun_prop) fun x => ?_
    --> x : Config 7
    --> ⊢ 1 / ‖x i - 0‖ * g x ^ 2 + 35000 * s * (g x * f x) ≤ 1 / ‖x i - 0‖ * f x ^ 2 + 1 / 35000 * (1 / ‖x i - 0‖ ^ 2 * f x ^ 2) + 1 / 35000 * (1 / ‖x i - 0‖ ^ 2 * g x ^ 2) + 17500 * f x ^ 2 + 17500 * g x ^ 2
    simp only [← one_div_pow]
    --> ⊢ … ≤ 1 / ‖x i - 0‖ * f x ^ 2 + 1 / 35000 * ((1 / ‖x i - 0‖) ^ 2 * f x ^ 2) + 1 / 35000 * ((1 / ‖x i - 0‖) ^ 2 * g x ^ 2) + 17500 * f x ^ 2 + 17500 * g x ^ 2
    generalize 1/‖x i-0‖=w
    --> w : ℝ
    --> ⊢ w * g x ^ 2 + 35000 * s * (g x * f x) ≤ w * f x ^ 2 + 1 / 35000 * (w ^ 2 * f x ^ 2) + 1 / 35000 * (w ^ 2 * g x ^ 2) + 17500 * f x ^ 2 + 17500 * g x ^ 2
    have := sq_nonneg (w*(g x+s*f x)-35000*(g x-s*f x))
    --> this : 0 ≤ (w * (g x + s * f x) - 35000 * (g x - s * f x)) ^ 2
    have := sq_nonneg (w*(g x-s*f x))
    --> this : 0 ≤ (w * (g x - s * f x)) ^ 2
    rcases hs with rfl|rfl <;> linarith
  have k (i : Fin 7) : (∫ x, 1/‖x i-0‖*g x^2)+35000*s*(∫ x, g x*f x) ≤ (∫ x, 1/‖x i-0‖*f x^2)+((∫ x, gradSqOf i f x)+∫ x, gradSqOf i g x)/8750+35000 := by
    have e := e i
    --> e : ∫ (x : Config 7), 1 / ‖x i - 0‖ * g x ^ 2 + 35000 * s * (g x * f x) ≤ ∫ (x : Config 7), 1 / ‖x i - 0‖ * f x ^ 2 + 1 / 35000 * (1 / ‖x i - 0‖ ^ 2 * f x ^ 2) + 1 / 35000 * (1 / ‖x i - 0‖ ^ 2 * g x ^ 2) + 17500 * f x ^ 2 + 17500 * g x ^ 2
    simp (disch := fun_prop) only [integral_add,integral_const_mul,a,b] at e
    --> e : (∫ (a : Config 7), 1 / ‖a i - 0‖ * g a ^ 2) + 35000 * s * ∫ (a : Config 7), g a * f a ≤ (((∫ (a : Config 7), 1 / ‖a i - 0‖ * f a ^ 2) + 1 / 35000 * ∫ (a : Config 7), 1 / ‖a i - 0‖ ^ 2 * f a ^ 2) + 1 / 35000 * ∫ (a : Config 7), 1 / ‖a i - 0‖ ^ 2 * g a ^ 2) + 17500 * 1 + 17500 * 1
    linarith [hardy_nucleus hf i 0,hardy_nucleus hg i 0]
  simp only [WW,KK,Fin.sum_univ_seven]
  linarith [k 0,k 1,k 2,k 3,k 4,k 5,k 6]
lemma key (R : ∀ Z, Regular (At Z)) (U : (At 46).groundEnergy < -2650) {f g}
    (a : (At 46).IsState f) (b : (At 47).IsState g)
    (c : (At 46).energy f < (At 46).groundEnergy+1e-13) (d : (At 47).energy g < (At 47).groundEnergy+1e-13) :
    (∫ x, g x*f x)^2 ≤ 0.999989699 := by
  have F : Test f := ⟨a.1,a.2.1⟩
  have G : Test g := ⟨b.1,b.2.1⟩
  rw [en _ F] at c
  --> c : KK f / 2 + UU 46 f < (At 46).groundEnergy + 1e-13
  rw [en _ G] at d
  --> d : KK g / 2 + UU 47 g < (At 47).groundEnergy + 1e-13
  have := ud F
  --> this : UU 46 f = UU 47 f + WW f
  have := ud G
  --> this : UU 46 g = UU 47 g + WW g
  have := dil (R 46) a 1.000001 (by norm_num)
  --> this : (At 46).groundEnergy ≤ 1.000001 ^ 2 * KK f / 2 + 1.000001 * UU 46 f
  have := dil (R 46) a 0.999999 (by norm_num)
  --> this : (At 46).groundEnergy ≤ 0.999999 ^ 2 * KK f / 2 + 0.999999 * UU 46 f
  have := dil (R 47) b 1.000001 (by norm_num)
  --> this : (At 47).groundEnergy ≤ 1.000001 ^ 2 * KK g / 2 + 1.000001 * UU 47 g
  have := dil (R 47) b 0.999999 (by norm_num)
  --> this : (At 47).groundEnergy ≤ 0.999999 ^ 2 * KK g / 2 + 0.999999 * UU 47 g
  have := dil (f:=f) (R 47) a (47/46) (by norm_num)
  --> this : (At 47).groundEnergy ≤ (47 / 46) ^ 2 * KK f / 2 + 47 / 46 * UU 47 f
  have := dil (f:=g) (R 46) b (46/47) (by norm_num)
  --> this : (At 46).groundEnergy ≤ (46 / 47) ^ 2 * KK g / 2 + 46 / 47 * UU 46 g
  have := wd F G a.2.2.2 b.2.2.2 1 (.inl rfl)
  --> this : WW g + 245000 * 1 * ∫ (x : Config 7), g x * f x ≤ WW f + (KK f + KK g) / 8750 + 245000
  have := wd F G a.2.2.2 b.2.2.2 (-1) (.inr rfl)
  --> this : WW g + 245000 * -1 * ∫ (x : Config 7), g x * f x ≤ WW f + (KK f + KK g) / 8750 + 245000
  have v (Z : ℝ) {f} (h : Test f) : 0 ≤ UU Z f+Z*WW f := by
    unfold UU WW
    --> ⊢ 0 ≤ (∫ (x : Fin 7 → Space), (At Z).potential x * f x ^ 2) + Z * ∑ i, ∫ (x : Config 7), 1 / ‖x i - 0‖ * f x ^ 2
    rw [← integral_finsetSum _ (by intros; fun_prop), ← integral_const_mul, ← integral_add (by fun_prop) (by fun_prop)]
    --> ⊢ 0 ≤ ∫ (a : Fin 7 → Space), (At Z).potential a * f a ^ 2 + Z * ∑ i, 1 / ‖a i - 0‖ * f a ^ 2
    refine integral_nonneg fun x => ?_
    --> x : Fin 7 → Space  ⊢ 0 x ≤ (At Z).potential x * f x ^ 2 + Z * ∑ i, 1 / ‖x i - 0‖ * f x ^ 2
    simp only [Pi.zero_apply]
    --> ⊢ 0 ≤ (At Z).potential x * f x ^ 2 + Z * ∑ i, 1 / ‖x i - 0‖ * f x ^ 2
    rw [pot,← Finset.sum_mul,← mul_assoc,← add_mul,sub_add_cancel]; /-> ⊢ 0 ≤ (∑ i, ∑ j < i, 1 / ‖x i - x j‖) * f x ^ 2 -/ positivity
  have := v 46 F
  --> this : 0 ≤ UU 46 f + 46 * WW f
  have := v 47 G
  --> this : 0 ≤ UU 47 g + 47 * WW g
  refine (sq_le_sq' (b:=0.999994849) ?_ ?_).trans (by norm_num) <;> linarith
lemma fin (h : Tr.Facts) : 0 ≤ quantity ∧ quantity ≤ 0.999989699 := by
  obtain ⟨f,a,b,c,d⟩ := tri h
  --> f : (Fin 7 → Space) → ℝ;  a : Trial f;  b : before.Allowed f;  c : ∫ (x : Fin 7 → Space), f x ^ 2 = 1
  --> d : before.energy f < -2650
  have A : Admits before.Allowed f := ((smoothable_pauli 5).and (smoothable_spin 5)).admits a b
  have R (Z) : Regular (At Z) := (regular_molecule 7 5 _).restrict A (by linarith) (by
    --> Z : ℝ
    --> ⊢ ∀ (t : ℝ) (f g : Config 7 → ℝ), Test f → Test g → PureSpin 5 f → PureSpin 5 g → PureSpin 5 fun x => t * f x + g x
    intro t f g _ _ p q j hj x
    --> a : Trial f✝;  b : before.Allowed f✝;  c : ∫ (x : Fin 7 → Space), f✝ x ^ 2 = 1
    --> d : before.energy f✝ < -2650;  A : Admits before.Allowed f✝;  t : ℝ;  f g : Config 7 → ℝ
    --> a✝¹ : Test f;  a✝ : Test g;  p : PureSpin 5 f;  q : PureSpin 5 g;  j : Fin 7;  hj : 5 ≤ ↑j
    --> x : Fin 7 → Space
    --> ⊢ (fun x => t * f x + g x) x = ∑ i with ↑i < 5, (fun x => t * f x + g x) (x ∘ ⇑(Equiv.swap i j))
    simp only [Finset.sum_add_distrib,← Finset.mul_sum,← p j hj x,← q j hj x])
  have U : (At 46).groundEnergy < -2650 := (R 46).groundEnergy_lt A (by rw [c,mul_one]; /-> ⊢ (At 46).energy f < -2650 -/ exact d)
  have L (s : Set ℝ) (z : 0 ∈ s) (u : ∀ a ∈ s, a ≤ 0.999989699) : 0 ≤ sSup s ∧ sSup s ≤ 0.999989699 := ⟨le_csSup ⟨_,u⟩ z,csSup_le ⟨_,z⟩ u⟩
  refine L _ ⟨1,one_pos,fun _ _ _ _ _ _ => sq_nonneg _⟩ ?_
  --> ⊢ ∀ a ∈ {a | ∃ ε > 0, ∀ (ψ φ : (Fin 7 → Space) → ℝ), before.IsState ψ → after.IsState φ → before.energy ψ ≤ before.groundEnergy + ε → after.energy φ ≤ after.groundEnergy + ε → a ≤ (fun ψ φ => (∫ (x : Fin 7 → Space), φ x * ψ x) ^ 2) ψ φ}, a ≤ 0.999989699
  rintro y ⟨e,he,H⟩
  --> y e : ℝ;  he : e > 0
  --> H : ∀ (ψ φ : (Fin 7 → Space) → ℝ), before.IsState ψ → after.IsState φ → before.energy ψ ≤ before.groundEnergy + e → after.energy φ ≤ after.groundEnergy + e → y ≤ (fun ψ φ => (∫ (x : Fin 7 → Space), φ x * ψ x) ^ 2) ψ φ
  --> ⊢ y ≤ 0.999989699
  have X (Z) := by
    haveI := (R Z).neBot
    --> Z : ℝ;  this : (nearGround (At Z)).NeBot
    exact ((nearGround_state (S:=At Z) (lt_add_of_pos_right _ he)).and (nearGround_state (lt_add_of_pos_right _ (show (0:ℝ)<1e-13 by norm_num)))).exists
  --> X : ∀ (Z : ℝ), ∃ x, ((At Z).IsState x ∧ (At Z).energy x < (At Z).groundEnergy + e) ∧ (At Z).IsState x ∧ (At Z).energy x < (At Z).groundEnergy + 1e-13
  obtain ⟨f,p,q⟩ := X 46
  --> a : Trial f✝;  b : before.Allowed f✝;  c : ∫ (x : Fin 7 → Space), f✝ x ^ 2 = 1
  --> d : before.energy f✝ < -2650;  A : Admits before.Allowed f✝
  --> p : (At 46).IsState f ∧ (At 46).energy f < (At 46).groundEnergy + e
  --> q : (At 46).IsState f ∧ (At 46).energy f < (At 46).groundEnergy + 1e-13
  obtain ⟨g,r,s⟩ := X 47
  --> g : (Fin 7 → Space) → ℝ;  r : (At 47).IsState g ∧ (At 47).energy g < (At 47).groundEnergy + e
  --> s : (At 47).IsState g ∧ (At 47).energy g < (At 47).groundEnergy + 1e-13
  exact (H f g p.1 r.1 p.2.le r.2.le).trans (key R U p.1 r.1 q.2 s.2)
end
theorem main : Facts → Claim (0.0) ∧ ¬Claim (0.9999897) := fun h => by
  --> ⊢ Claim 0.0 ∧ ¬Claim 0.9999897
  obtain ⟨a,b⟩ := fin h.Tr
  --> a : 0 ≤ quantity;  b : quantity ≤ 0.999989699
  unfold Claim
  --> ⊢ 0.0 ≤ quantity ∧ ¬0.9999897 ≤ quantity
  exact ⟨by linarith, fun _ => by linarith⟩
end
```
